# C₃H₃O: indirect repulsion: bounds proved in Lean

## Problem

I want rigorous lower and upper bounds on the indirect, or exchange-correlation, part of the electrons' repulsion in the ground state of the radical C₃H₃O (SMILES C#CO[CH2]). That is the mean of 1/rᵢⱼ summed over the pairs of electrons, less ½ ∫∫ ρ(r) ρ(r′)/|r − r′|, where ρ is the electron density, in hartree. The Hamiltonian is the nonrelativistic Coulomb one, with fixed point nuclei, whose positions the Lean file below gives in bohr. If the lowest level is degenerate, I want the least value over its real wave functions.

## Result

The exact value is between -10207 and 2595.71.

## The claim in Lean 4

```lean
import Mathlib

open MeasureTheory

abbrev Space := EuclideanSpace ℝ (Fin 3)

/-- `N` quantum particles: their masses, their potential energy, and a condition on their wave function. -/
structure Particles (N : ℕ) where
  mass : Fin N → ℝ
  potential : (Fin N → Space) → ℝ
  Allowed : ((Fin N → Space) → ℝ) → Prop

def Particles.IsState {N : ℕ} (S : Particles N) (ψ : (Fin N → Space) → ℝ) : Prop :=
  ContDiff ℝ (⊤ : ℕ∞) ψ ∧ HasCompactSupport ψ ∧ S.Allowed ψ ∧ ∫ x, ψ x ^ 2 = 1

noncomputable def kinetic {N : ℕ} (mass : Fin N → ℝ) (ψ : (Fin N → Space) → ℝ)
    (x : Fin N → Space) : ℝ :=
  ∑ i, ∑ k, fderiv ℝ ψ x (Pi.single i (EuclideanSpace.single k 1)) ^ 2 / (2 * mass i)

noncomputable def Particles.energy {N : ℕ} (S : Particles N) (ψ : (Fin N → Space) → ℝ) : ℝ :=
  ∫ x, (kinetic S.mass ψ x + S.potential x * ψ x ^ 2)

noncomputable def Particles.groundEnergy {N : ℕ} (S : Particles N) : ℝ :=
  sInf (S.energy '' {ψ | S.IsState ψ})

/-- The Pauli principle for electrons, of which the first `up` have spin up and the rest spin down. -/
def Pauli {N : ℕ} (up : ℕ) (ψ : (Fin N → Space) → ℝ) : Prop :=
  ∀ i j : Fin N, i ≠ j → (i.val < up ↔ j.val < up) → ∀ x, ψ (x ∘ Equiv.swap i j) = -ψ x

/-- The Coulomb energy of electrons at `x`, among nuclei given as (charge, position). -/
noncomputable def coulomb {N : ℕ} (nuclei : List (ℝ × Space)) (x : Fin N → Space) : ℝ :=
  ∑ i, ((∑ j ∈ Finset.Iio i, 1 / ‖x i - x j‖) - (nuclei.map fun n => n.1 / ‖x i - n.2‖).sum)

/-- The Coulomb repulsion of the nuclei, with each pair counted once. -/
noncomputable def nuclearRepulsion : List (ℝ × Space) → ℝ
  | [] => 0
  | n :: rest => (rest.map fun m => n.1 * m.1 / ‖n.2 - m.2‖).sum + nuclearRepulsion rest

/-- `N` electrons, `up` of them with spin up, among fixed nuclei. -/
noncomputable def molecule (N up : ℕ) (nuclei : List (ℝ × Space)) : Particles N where
  mass _ := 1
  potential x := coulomb nuclei x + nuclearRepulsion nuclei
  Allowed := Pauli up

/-- The same particles, with a further condition on their wave function. -/
def Particles.restrict {N : ℕ} (S : Particles N) (P : ((Fin N → Space) → ℝ) → Prop) : Particles N :=
  { S with Allowed := fun ψ => S.Allowed ψ ∧ P ψ }

/-- The same particles, with `V` added to their potential energy. -/
def Particles.perturb {N : ℕ} (S : Particles N) (V : (Fin N → Space) → ℝ) : Particles N :=
  { S with potential := fun x => S.potential x + V x }

/-- The energy levels, by the min-max principle. They are counted from 0, with multiplicity. -/
noncomputable def Particles.level {N : ℕ} (S : Particles N) (k : ℕ) : ℝ :=
  sInf {E | ∃ ψ : Fin (k + 1) → (Fin N → Space) → ℝ, ∀ c : Fin (k + 1) → ℝ, ∑ a, c a ^ 2 = 1 →
    S.IsState (∑ a, c a • ψ a) ∧ S.energy (∑ a, c a • ψ a) ≤ E}

noncomputable def mean {N : ℕ} (f ψ : (Fin N → Space) → ℝ) : ℝ :=
  ∫ x, f x * ψ x ^ 2

/-- The value of `A` in the ground state, or its least value if there are several: the lower limit of
`A ψ` as the energy of `ψ` tends to the lowest. -/
noncomputable def Particles.groundValue {N : ℕ} (S : Particles N) (A : ((Fin N → Space) → ℝ) → ℝ) : ℝ :=
  sSup {a | ∃ ε > 0, ∀ ψ, S.IsState ψ → S.energy ψ ≤ S.groundEnergy + ε → a ≤ A ψ}

/-- The sum of `g` of the distance over the pairs of electrons, with each pair counted once. -/
noncomputable def pairSum {N : ℕ} (g : ℝ → ℝ) (x : Fin N → Space) : ℝ :=
  ∑ i, ∑ j ∈ Finset.Iio i, g ‖x i - x j‖

/-- The classical repulsion of the electron density with itself, ½ ∫∫ ρ(r) ρ(r') / |r - r'|. -/
noncomputable def directEnergy {N : ℕ} (ψ : (Fin N → Space) → ℝ) : ℝ :=
  mean (fun x => mean (fun y => ∑ i, ∑ j, 1 / ‖x i - y j‖) ψ) ψ / 2

noncomputable def nuclei : List (ℝ × Space) :=
  [(6, !₂[-0.004, -0.377, -3.438]), (6, !₂[0, 0.284, -1.264]), (8, !₂[-0.007, 1.019, 1.056]),
   (6, !₂[0.062, -0.696, 2.959]), (1, !₂[-0.001, -0.843, -5.359]), (1, !₂[-0.122, -2.677, 2.567]),
   (1, !₂[-0.17, 0.102, 4.802])]

noncomputable def quantity : ℝ :=
  (molecule 29 15 nuclei).groundValue fun ψ => mean (pairSum fun r => 1 / r) ψ - directEnergy ψ

def Claim (bound : ℝ) : Prop :=
  bound ≤ quantity
```

No numerical facts are assumed, so `Facts` below is just `True`.

## Proof

Comments that start with `-->` or `/->` are Lean's own output: what is new in the first goal and its hypotheses before the next tactic, apart from very long entries. In them, … is a subterm that hasn't changed since that goal or hypothesis was last shown.

```lean
noncomputable section
open Filter Topology
abbrev X := Fin 29 → Space
abbrev S := molecule 29 15 nuclei
def vv (i : Fin 29) (k : Fin 3) : X := Pi.single i (EuclideanSpace.single k 1)
def dd (p : X → ℝ) (i k) (x : X) := fderiv ℝ p x (vv i k)
def G (p : X → ℝ) (i) (x : X) := ∑ k, dd p i k x ^2
def T (p : X → ℝ) := ∑ i, ∫ x, G p i x
lemma fat {f : ℕ → X → ℝ} {g : X → ℝ} {B : ℝ} (hi : ∀ n, Integrable (f n))
 (h0 : ∀ n x, 0≤f n x) (hb : ∀ n, ∫ x, f n x ≤ B) (m : Measurable g) (g0 : ∀ x, 0≤g x)
 (ht : ∀ x, g x ≠ 0 → Tendsto (f · x) atTop (𝓝 (g x))) : Integrable g ∧ ∫ x, g x ≤ B := by
 have k : ∫⁻ x, ENNReal.ofReal (g x) ≤ ENNReal.ofReal B := by
  refine le_trans (lintegral_mono fun x => ?_) ((lintegral_liminf_le' (u:=atTop) fun n => (hi n).aemeasurable.ennreal_ofReal).trans ?_)
  --> x : X  ⊢ ENNReal.ofReal (g x) ≤ liminf (fun i => ENNReal.ofReal (f i x)) atTop
  · by_cases z : g x=0
    --> z : g x = 0
    · simp [z]
    --> z : ¬g x = 0
    · exact (ENNReal.tendsto_ofReal (ht x z)).liminf_eq.ge
  --> ⊢ liminf (fun i => ∫⁻ (a : X), ENNReal.ofReal (f i a) ∂volume) atTop ≤ ENNReal.ofReal B
  · refine liminf_le_of_frequently_le' (Frequently.of_forall fun n => ?_)
    --> n : ℕ  ⊢ ∫⁻ (a : X), ENNReal.ofReal (f n a) ∂volume ≤ ENNReal.ofReal B
    rw [← ofReal_integral_eq_lintegral_ofReal (hi n) (ae_of_all _ (h0 n))]
    --> ⊢ ENNReal.ofReal (∫ (x : X), f n x ∂volume) ≤ ENNReal.ofReal B
    exact ENNReal.ofReal_le_ofReal (hb n)
 have i : Integrable g := ⟨m.aestronglyMeasurable, (hasFiniteIntegral_iff_ofReal (ae_of_all _ g0)).2 (k.trans_lt ENNReal.ofReal_lt_top)⟩
 rw [← ofReal_integral_eq_lintegral_ofReal i (ae_of_all _ g0)] at k
 --> k : ENNReal.ofReal (∫ (x : X), g x) ≤ ENNReal.ofReal B
 exact ⟨i,(ENNReal.ofReal_le_ofReal_iff ((integral_nonneg (h0 0)).trans (hb 0))).1 k⟩
def K (b q r p g : ℝ) := (1/(1+b*r))*((q/2+b)*p^2+g/(2*q))+b/2*(1/(1+b*r))^2*p^2
def A (b r y p d : ℝ) := (1/(r*(1+b*r))-y^2*(1+2*b*r)/(r^3*(1+b*r)^2))*p^2+2*y*p*d/(r*(1+b*r))
lemma alg (b q r p : ℝ) (y d : Fin 3 → ℝ) (hb : 0≤b) (hq : 0<q) (hr : 0<r) (h : ∑ k, y k^2 ≤ r^2) :
 1/r*p^2 ≤ K b q r p (∑ k, d k^2)+(∑ k, A b r (y k) p (d k))/2 := by
 have u := sub_nonneg.2 h
 --> u : 0 ≤ r ^ 2 - ∑ k, y k ^ 2
 have : 0≤(∑ k, (d k+q*p*y k/r)^2)/(2*q*(1+b*r))+(r^2-∑ k, y k^2)*p^2*(q/(2*r^2*(1+b*r))+(1+2*b*r)/(2*r^3*(1+b*r)^2)) := by positivity
 refine sub_nonneg.1 (this.trans_eq ?_)
 --> ⊢ (∑ k, (d k + q * p * y k / r) ^ 2) / (2 * q * (1 + b * r)) + (r ^ 2 - ∑ k, y k ^ 2) * p ^ 2 * (q / (2 * r ^ 2 * (1 + b * r)) + (1 + 2 * b * r) / (2 * r ^ 3 * (1 + b * r) ^ 2)) = … - 1 / r * p ^ 2
 simp only [K,A,Fin.sum_univ_three]; field_simp; ring
lemma G0 (p i x) : 0≤G p i x := by unfold G; positivity
section
variable {p : X → ℝ} (h : S.IsState p)
include h
lemma dc (i k) : Continuous (dd p i k) := (h.1.continuous_fderiv (by simp)).clm_apply continuous_const
lemma ii {f : X → ℝ} (c : Continuous f) (z : ∀ x, p x=0 → (∀ i k, dd p i k x=0) → f x=0) : Integrable f :=
 c.integrable_of_hasCompactSupport (HasCompactSupport.intro h.2.1 fun x hx => z x (image_eq_zero_of_notMem_tsupport hx) (by simp [dd,fderiv_of_notMem_tsupport ℝ hx]))
lemma ip : Integrable fun x => p x^2 := ii h (h.1.continuous.pow 2) (by intro x a b; simp [a])
lemma ig (i) : Integrable (G p i) := ii h (by have := dc h; unfold G; fun_prop) (by intro x a b; /-> x : X;  a : p x = 0;  b : ∀ (i : Fin 29) (k : Fin 3), dd p i k x = 0  ⊢ G p i x = 0 -/ simp [G,b])
lemma ik (i) (y : X → Space) (c : Continuous y) (b q : ℝ) (hb : 0≤b) : Integrable fun x => K b q ‖y x‖ (p x) (G p i x) := by
 have := dc h
 --> this : ∀ (i : Fin 29) (k : Fin 3), Continuous (dd p i k)
 have := h.1.continuous
 --> this : Continuous p
 exact ii h (by unfold K G; fun_prop (disch := intros; positivity)) (by intro x a b; /-> hb : 0 ≤ b✝;  x : X;  a : p x = 0;  b : ∀ (i : Fin 29) (k : Fin 3), dd p i k x = 0  ⊢ K b✝ q ‖y x‖ (p x) (G p i x) = 0 -/ simp [K,G,a,b])
lemma core (i) (y : X → Space) (c : Continuous y) (hy : ∀ x k (t:ℝ), y (x+t • vv i k)=y x+t • EuclideanSpace.single k 1)
 (b q : ℝ) (hb : 0≤b) (hq : 0<q) : Integrable (fun x => 1/‖y x‖*p x^2) ∧ ∫ x, 1/‖y x‖*p x^2 ≤ ∫ x, K b q ‖y x‖ (p x) (G p i x) := by
 have c1 := dc h
 --> c1 : ∀ (i : Fin 29) (k : Fin 3), Continuous (dd p i k)
 have c2 := h.1.continuous
 --> c2 : Continuous p
 let r (n:ℕ) (x) := √(‖y x‖^2+1/(n+1))
 have r0 (n x) : 0<r n x := by positivity
 have i1 (n) : Integrable fun x => 1/r n x*p x^2 := ii h (by unfold r; fun_prop (disch := intros; positivity)) (by intro x a b; /-> hb : 0 ≤ b✝;  n : ℕ;  x : X;  a : p x = 0;  b : ∀ (i : Fin 29) (k : Fin 3), dd p i k x = 0  ⊢ 1 / r n x * p x ^ 2 = 0 -/ simp [a])
 refine fat i1 (by intros; positivity) (fun n => ?_) (by fun_prop) (by intros; positivity) (fun x hx => ?_)
 --> n : ℕ  ⊢ ∫ (x : X), 1 / r n x * p x ^ 2 ≤ ∫ (x : X), K b q ‖y x‖ (p x) (G p i x)
 · let a (k) (x) := A b (r n x) (y x k) (p x) (dd p i k x)
   have ia (k) : Integrable (a k) := ii h (by unfold a A r; fun_prop (disch := intros; positivity)) (by intro x u v; /-> k : Fin 3;  x : X;  u : p x = 0;  v : ∀ (i : Fin 29) (k : Fin 3), dd p i k x = 0  ⊢ a k x = 0 -/ simp [a,A,u])
   have z (k) : ∫ x, a k x=0 := by
    let f (x) := y x k/(r n x*(1+b*r n x))*p x^2
    have j : Integrable f := ii h (by unfold f r; fun_prop (disch := intros; positivity)) (by intro x u v; /-> x : X;  u : p x = 0;  v : ∀ (i : Fin 29) (k : Fin 3), dd p i k x = 0  ⊢ f x = 0 -/ simp [f,u])
    have d (x) : HasLineDerivAt ℝ f (a k x) x (vv i k) := by
     have d1 : HasDerivAt (fun t:ℝ => p (x+t • vv i k)) (dd p i k x) 0 := (h.1.differentiable (by simp) x).hasFDerivAt.hasLineDerivAt _
     have d2 : HasDerivAt (fun t:ℝ => y (x+t • vv i k)) (EuclideanSpace.single k 1) 0 := by
      simpa [hy] using ((hasDerivAt_id' (0:ℝ)).smul_const (EuclideanSpace.single k (1:ℝ))).const_add (y x)
     have d3 : HasDerivAt (fun t:ℝ => y (x+t • vv i k) k) 1 0 := by
      simpa [hy] using (hasDerivAt_id' (0:ℝ)).const_add (y x k)
     have d4 : HasDerivAt (fun t:ℝ => r n (x+t • vv i k)) (2*y x k/(2*r n x)) 0 := by
      refine ((d2.norm_sq.add_const (1/((n:ℝ)+1))).sqrt (by positivity)).congr_deriv ?_
      --> ⊢ 2 * inner ℝ (y (x + 0 • vv i k)) (EuclideanSpace.single k 1) / (2 * √(‖y (x + 0 • vv i k)‖ ^ 2 + 1 / (↑n + 1))) = 2 * (y x).ofLp k / (2 * r n x)
      simp [r,EuclideanSpace.inner_single_right]
     refine ((d3.fun_div (d4.fun_mul ((d4.const_mul b).const_add 1)) (by positivity)).fun_mul (d1.fun_pow 2)).congr_deriv ?_
     simp only [a,A,zero_smul,add_zero]
     have := r0 n x
     --> this : 0 < r n x  ⊢ (long)
     generalize r n x = s at this ⊢
     --> s : ℝ;  this : 0 < s
     --> ⊢ (1 * (s * (1 + b * s)) - (y x).ofLp k * (2 * (y x).ofLp k / (2 * s) * (1 + b * s) + s * (b * (2 * (y x).ofLp k / (2 * s))))) / (s * (1 + b * s)) ^ 2 * p x ^ 2 + (y x).ofLp k / (s * (1 + b * s)) * (↑2 * p x ^ (2 - 1) * dd p i k x) = (1 / (s * (1 + b * s)) - (y x).ofLp k ^ 2 * (1 + 2 * b * s) / (s ^ 3 * (1 + b * s) ^ 2)) * p x ^ 2 + 2 * (y x).ofLp k * p x * dd p i k x / (s * (1 + b * s))
     norm_num; field_simp; /-> ⊢ p x * ((s ^ 2 * (1 + s * b) - (y x).ofLp k ^ 2 * (1 + s * b + s * b)) * p x + s ^ 2 * (1 + s * b) * (y x).ofLp k * 2 * dd p i k x) = p x * (p x * (s ^ 2 * (1 + s * b) - (y x).ofLp k ^ 2 * (1 + s * b * 2)) + s ^ 2 * (1 + s * b) * (y x).ofLp k * 2 * dd p i k x) -/ ring
    have := integral_bilinear_hasLineDerivAt_right_eq_neg_left_of_integrable (μ:=volume) (B:=ContinuousLinearMap.mul ℝ ℝ) (f:=fun _:X => 1) (f':=fun _ => 0) (g:=f) (g':=a k) (v:=vv i k) (by simp) (by simpa using ia k) (by simpa using j) (by intros; exact hasDerivAt_const _ _) (by intros; /-> x✝ : X;  a✝ : x✝ ∈ tsupport fun x => 1  ⊢ HasLineDerivAt ℝ f (a k x✝) x✝ (vv i k) -/ exact d _)
    --> this : ∫ (x : X), ((ContinuousLinearMap.mul ℝ ℝ) 1) (a k x) = -∫ (x : X), ((ContinuousLinearMap.mul ℝ ℝ) 0) (f x)
    simpa using this
   have j := (integrable_finset_sum Finset.univ fun k _ => ia k).div_const 2
   --> j : Integrable (fun x => (∑ i, a i x) / 2) volume
   refine (integral_mono (i1 n) ((ik h i y c b q hb).add j) fun x => ?_).trans_eq ?_
   --> x : X  ⊢ 1 / r n x * p x ^ 2 ≤ ((fun x => K b q ‖y x‖ (p x) (G p i x)) + fun x => (∑ i, a i x) / 2) x
   · have l : ‖y x‖≤r n x := Real.le_sqrt_of_sq_le (le_add_of_nonneg_right (by positivity))
     refine (alg b q _ (p x) (y x) (dd p i · x) hb hq (r0 n x) ?_).trans (add_le_add ?_ le_rfl)
     --> ⊢ ∑ k, (y x).ofLp k ^ 2 ≤ r n x ^ 2
     · rw [← EuclideanSpace.real_norm_sq_eq]; /-> ⊢ ‖y x‖ ^ 2 ≤ r n x ^ 2 -/ gcongr
     --> ⊢ K b q (r n x) (p x) (∑ k, dd p i k x ^ 2) ≤ (fun x => K b q ‖y x‖ (p x) (G p i x)) x
     · unfold K G; beta_reduce; /-> ⊢ 1 / (1 + b * r n x) * ((q / 2 + b) * p x ^ 2 + (∑ k, dd p i k x ^ 2) / (2 * q)) + b / 2 * (1 / (1 + b * r n x)) ^ 2 * p x ^ 2 ≤ 1 / (1 + b * ‖y x‖) * ((q / 2 + b) * p x ^ 2 + (∑ k, dd p i k x ^ 2) / (2 * q)) + b / 2 * (1 / (1 + b * ‖y x‖)) ^ 2 * p x ^ 2 -/ gcongr
   --> ⊢ ∫ (x : X), ((fun x => K b q ‖y x‖ (p x) (G p i x)) + fun x => (∑ i, a i x) / 2) x = …
   · rw [integral_add' (ik h i y c b q hb) j,integral_div,integral_finset_sum _ fun k _ => ia k]; /-> ⊢ (∫ (a : X), K b q ‖y a‖ (p a) (G p i a)) + (∑ i, ∫ (a_1 : X), a i a_1) / 2 = … -/ simp [z]
 --> x : X;  hx : 1 / ‖y x‖ * p x ^ 2 ≠ 0
 --> ⊢ Tendsto (fun x_1 => 1 / r x_1 x * p x ^ 2) atTop (𝓝 (1 / ‖y x‖ * p x ^ 2))
 · have t : Tendsto (r · x) atTop (𝓝 ‖y x‖) := by
    have w := ((tendsto_one_div_add_atTop_nhds_zero_nat (𝕜:=ℝ)).const_add (‖y x‖^2)).sqrt
    --> w : Tendsto (fun x_1 => √(‖y x‖ ^ 2 + 1 / (↑x_1 + 1))) atTop (𝓝 √(‖y x‖ ^ 2 + 0))
    rw [add_zero,Real.sqrt_sq (norm_nonneg _)] at w; /-> w : Tendsto (fun x_1 => √(‖y x‖ ^ 2 + 1 / (↑x_1 + 1))) atTop (𝓝 ‖y x‖) -/ exact w
   exact (tendsto_const_nhds.div t (fun z => hx (by simp [z]))).mul_const _
lemma cen (i) (R : Space) (b q : ℝ) (hb : 0≤b) (hq : 0<q) : Integrable (fun x => 1/‖x i-R‖*p x^2) ∧ ∫ x, 1/‖x i-R‖*p x^2 ≤ ∫ x, K b q ‖x i-R‖ (p x) (G p i x) :=
 core h i (fun x => x i-R) (by fun_prop) (by intros; simp [vv]; abel) b q hb hq
lemma ic (i) (R : Space) : Integrable (fun x => 1/‖x i-R‖*p x^2) := (cen h i R 0 1 le_rfl one_pos).1
lemma iw : Integrable fun x => pairSum (fun r => 1/r) x*p x^2 := by
 simp only [pairSum,Finset.sum_mul]
 --> ⊢ Integrable (fun x => ∑ x_1, ∑ i < x_1, 1 / ‖x x_1 - x i‖ * p x ^ 2) volume
 refine integrable_finset_sum _ fun i _ => integrable_finset_sum _ fun j hj => ?_
 --> i : Fin 29;  x✝ : i ∈ Finset.univ;  j : Fin 29;  hj : j ∈ Finset.Iio i
 --> ⊢ Integrable (fun x => 1 / ‖x i - x j‖ * p x ^ 2) volume
 exact (core h i (fun x => x i-x j) (by fun_prop) (by intros; simp [vv,(Finset.mem_Iio.1 hj).ne]; abel) 0 1 le_rfl one_pos).1
lemma lin (i) (a b : ℝ) : ∫ x, (a*p x^2+b*G p i x) = a+b*∫ x, G p i x := by
 rw [integral_add ((ip h).const_mul _) ((ig h i).const_mul _),integral_const_mul,integral_const_mul,h.2.2.2,mul_one]
lemma jb : directEnergy p ≤ 841*24.25/4+29/97*T p := by
 have a (R j) : ∫ x, 1/‖x j-R‖*p x^2 ≤ 24.25/2+2/97*∫ x, G p j x := by
  refine (cen h j R 0 24.25 le_rfl (by norm_num)).2.trans_eq ?_
  --> ⊢ ∫ (x : X), K 0 24.25 ‖x j - R‖ (p x) (G p j x) = 24.25 / 2 + 2 / 97 * ∫ (x : X), G p j x
  rw [← lin h]; congr 1; ext x; unfold K; /-> x : X  ⊢ 1 / (1 + 0 * ‖x j - R‖) * ((24.25 / 2 + 0) * p x ^ 2 + G p j x / (2 * 24.25)) + 0 / 2 * (1 / (1 + 0 * ‖x j - R‖)) ^ 2 * p x ^ 2 = 24.25 / 2 * p x ^ 2 + 2 / 97 * G p j x -/ ring
 have b (x:X) : mean (fun y => ∑ i, ∑ j, 1/‖x i-y j‖) p ≤ 841*24.25/2+58/97*T p := by
  simp only [mean,Finset.sum_mul,norm_sub_rev (x _)]
  --> ⊢ ∫ (x_1 : Fin 29 → Space), ∑ x_2, ∑ i, 1 / ‖x_1 i - x x_2‖ * p x_1 ^ 2 ≤ 841 * 24.25 / 2 + 58 / 97 * T p
  rw [integral_finset_sum _ fun i _ => integrable_finset_sum _ fun j _ => ic h j _]
  --> ⊢ ∑ i, ∫ (a : X), ∑ i_1, 1 / ‖a i_1 - x i‖ * p a ^ 2 ≤ 841 * 24.25 / 2 + 58 / 97 * T p
  refine (Finset.sum_le_sum fun i _ => (integral_finset_sum _ fun j _ => ic h j _).trans_le (Finset.sum_le_sum fun j _ => a _ j)).trans_eq ?_
  --> ⊢ ∑ i, ∑ i, (24.25 / 2 + 2 / 97 * ∫ (x : X), G p i x) = 841 * 24.25 / 2 + 58 / 97 * T p
  simp [Finset.sum_add_distrib,← Finset.mul_sum,T]; /-> ⊢ 29 * (29 * (24.25 / 2)) + 29 * (2 / 97 * ∑ i, ∫ (x : X), G p i x) = 841 * 24.25 / 2 + 58 / 97 * ∑ i, ∫ (x : X), G p i x -/ ring
 have := integral_mono_of_nonneg (ae_of_all _ fun x => by simp only [mean,Pi.zero_apply]; positivity) ((ip h).const_mul _) (ae_of_all _ fun x => mul_le_mul_of_nonneg_right (b x) (sq_nonneg (p x)))
 --> this : ∫ (a : X), mean (fun y => ∑ i, ∑ j, 1 / ‖a i - y j‖) p * p a ^ 2 ≤ ∫ (a : X), (841 * 24.25 / 2 + 58 / 97 * T p) * p a ^ 2
 rw [integral_const_mul,h.2.2.2] at this
 --> this : ∫ (a : X), mean (fun y => ∑ i, ∑ j, 1 / ‖a i - y j‖) p * p a ^ 2 ≤ (841 * 24.25 / 2 + 58 / 97 * T p) * 1
 rw [directEnergy,mean]; /-> ⊢ (∫ (x : Fin 29 → Space), mean (fun y => ∑ i, ∑ j, 1 / ‖x i - y j‖) p * p x ^ 2) / 2 ≤ 841 * 24.25 / 4 + 29 / 97 * T p -/ linarith
end
def Z : Fin 7 → ℕ := ![6,6,8,6,1,1,1]
def R : Fin 7 → Space := ![!₂[-0.004, -0.377, -3.438],!₂[0, 0.284, -1.264],!₂[-0.007, 1.019, 1.056],!₂[0.062, -0.696, 2.959],!₂[-0.001, -0.843, -5.359],!₂[-0.122, -2.677, 2.567],!₂[-0.17, 0.102, 4.802]]
def D : Fin 7 → Fin 7 → ℚ := ![![0.0, 2.272, 4.705, 6.405, 1.976, 6.431, 8.255], ![2.272, 0.0, 2.433, 4.335, 4.247, 4.843, 6.071], ![4.705, 2.433, 0.0, 2.562, 6.679, 3.994, 3.86], ![6.405, 4.335, 2.562, 0.0, 8.319, 2.027, 2.021], ![1.976, 4.247, 6.679, 8.319, 0.0, 8.136, 10.206], ![6.431, 4.843, 3.994, 2.027, 8.136, 0.0, 3.566], ![8.255, 6.071, 3.86, 2.021, 10.206, 3.566, 0.0]]
lemma ds (a b) : (D a b:ℝ)≤‖R a-R b‖ := by
 rw [EuclideanSpace.norm_eq]; apply Real.le_sqrt_of_sq_le
 --> ⊢ ↑(D a b) ^ 2 ≤ ∑ i, ‖(R a - R b).ofLp i‖ ^ 2
 fin_cases a <;> fin_cases b <;> simp [D,R,Fin.sum_univ_three] <;> norm_num
def L (a b:Fin 7) (n:ℕ) : ℚ := max (n/100) (if n=200 then 0 else D a b-(n+1)/100)
lemma tab : ∀ a, ∀ n<201, (∑ b, (Z b:ℚ)*(1/(1+2*L a b n)))≤10.89 ∧ (∑ b, (Z b:ℚ)*(1/(1+2*L a b n))^2)≤8.43 := by decide +kernel
lemma geo (x:Space) (q p g:ℝ) (hq:0<q) (hg:0≤g) : ∑ a, Z a*K 2 q ‖x-R a‖ p g ≤ (5.445*q+30.21)*p^2+5.445/q*g := by
 obtain ⟨a,ha⟩ := Finite.exists_min fun a => ‖x-R a‖
 --> a : Fin 7;  ha : ∀ (x_1 : Fin 7), ‖x - R a‖ ≤ ‖x - R x_1‖
 let n := min 200 ⌊100*‖x-R a‖⌋₊
 have l (b) : (L a b n:ℝ)≤‖x-R b‖ := by
  have : (n:ℝ)≤100*‖x-R a‖ := (Nat.le_floor_iff (by positivity)).1 (min_le_right _ _)
  rw [L,Rat.cast_max]; apply max_le
  --> ⊢ ↑(↑n / 100) ≤ ‖x - R b‖
  · push_cast; /-> ⊢ ↑n / 100 ≤ ‖x - R b‖ -/ linarith [ha b]
  --> ⊢ ↑(if n = 200 then 0 else D a b - (↑n + 1) / 100) ≤ ‖x - R b‖
  split_ifs with e
  --> e : n = 200  ⊢ ↑0 ≤ ‖x - R b‖
  · simp
  --> e : ¬n = 200  ⊢ ↑(D a b - (↑n + 1) / 100) ≤ ‖x - R b‖
  have u := Nat.lt_floor_add_one (100*‖x-R a‖)
  --> u : 100 * ‖x - R a‖ < ↑⌊100 * ‖x - R a‖⌋₊ + 1
  rw [show ⌊100*‖x-R a‖⌋₊=n by omega] at u
  --> u : 100 * ‖x - R a‖ < ↑n + 1
  have v := dist_triangle_left (R a) (R b) x
  --> v : dist (R a) (R b) ≤ dist x (R a) + dist x (R b)
  simp only [dist_eq_norm] at v
  --> v : ‖R a - R b‖ ≤ ‖x - R a‖ + ‖x - R b‖
  push_cast; /-> ⊢ ↑(D a b) - (↑n + 1) / 100 ≤ ‖x - R b‖ -/ linarith [ds a b]
 obtain ⟨u,v⟩ := tab a n (by omega)
 --> u : ∑ b, ↑(Z b) * (1 / (1 + 2 * L a b n)) ≤ 10.89
 --> v : ∑ b, ↑(Z b) * (1 / (1 + 2 * L a b n)) ^ 2 ≤ 8.43
 rw [← Rat.cast_le (K:=ℝ)] at u v
 --> u : ↑(∑ b, ↑(Z b) * (1 / (1 + 2 * L a b n))) ≤ ↑10.89
 --> v : ↑(∑ b, ↑(Z b) * (1 / (1 + 2 * L a b n)) ^ 2) ≤ ↑8.43
 push_cast at u v
 --> u : ∑ x, ↑(Z x) * (1 / (1 + 2 * ↑(L a x n))) ≤ 10.89
 --> v : ∑ x, ↑(Z x) * (1 / (1 + 2 * ↑(L a x n))) ^ 2 ≤ 8.43
 trans ∑ b, Z b*K 2 q (L a b n) p g
 --> ⊢ ∑ a, ↑(Z a) * K 2 q ‖x - R a‖ p g ≤ ∑ b, ↑(Z b) * K 2 q (↑(L a b n)) p g
 · refine Finset.sum_le_sum fun b _ => ?_
   --> b : Fin 7;  x✝ : b ∈ Finset.univ  ⊢ ↑(Z b) * K 2 q ‖x - R b‖ p g ≤ ↑(Z b) * K 2 q (↑(L a b n)) p g
   have := l b
   --> this : ↑(L a b n) ≤ ‖x - R b‖
   have : (0:ℝ)≤L a b n := Rat.cast_nonneg.2 (le_max_of_le_left (by positivity))
   unfold K; /-> ⊢ ↑(Z b) * (1 / (1 + 2 * ‖x - R b‖) * ((q / 2 + 2) * p ^ 2 + g / (2 * q)) + 2 / 2 * (1 / (1 + 2 * ‖x - R b‖)) ^ 2 * p ^ 2) ≤ ↑(Z b) * (1 / (1 + 2 * ↑(L a b n)) * ((q / 2 + 2) * p ^ 2 + g / (2 * q)) + 2 / 2 * (1 / (1 + 2 * ↑(L a b n))) ^ 2 * p ^ 2) -/ gcongr
 --> ⊢ ∑ b, ↑(Z b) * K 2 q (↑(L a b n)) p g ≤ (5.445 * q + 30.21) * p ^ 2 + 5.445 / q * g
 have u := mul_le_mul_of_nonneg_right u (show 0≤(q/2+2)*p^2+g/(2*q) by positivity)
 --> u : (∑ x, ↑(Z x) * (1 / (1 + 2 * ↑(L a x n)))) * ((q / 2 + 2) * p ^ 2 + g / (2 * q)) ≤ 10.89 * ((q / 2 + 2) * p ^ 2 + g / (2 * q))
 have v := mul_le_mul_of_nonneg_right v (sq_nonneg p)
 --> v : (∑ x, ↑(Z x) * (1 / (1 + 2 * ↑(L a x n))) ^ 2) * p ^ 2 ≤ 8.43 * p ^ 2
 simp only [K,Fin.sum_univ_seven] at u v ⊢
 --> u : (↑(Z 0) * (1 / (1 + 2 * ↑(L a 0 n))) + ↑(Z 1) * (1 / (1 + 2 * ↑(L a 1 n))) + ↑(Z 2) * (1 / (1 + 2 * ↑(L a 2 n))) + ↑(Z 3) * (1 / (1 + 2 * ↑(L a 3 n))) + ↑(Z 4) * (1 / (1 + 2 * ↑(L a 4 n))) + ↑(Z 5) * (1 / (1 + 2 * ↑(L a 5 n))) + ↑(Z 6) * (1 / (1 + 2 * ↑(L a 6 n)))) * ((q / 2 + 2) * p ^ 2 + g / (2 * q)) ≤ …
 --> v : (↑(Z 0) * (1 / (1 + 2 * ↑(L a 0 n))) ^ 2 + ↑(Z 1) * (1 / (1 + 2 * ↑(L a 1 n))) ^ 2 + ↑(Z 2) * (1 / (1 + 2 * ↑(L a 2 n))) ^ 2 + ↑(Z 3) * (1 / (1 + 2 * ↑(L a 3 n))) ^ 2 + ↑(Z 4) * (1 / (1 + 2 * ↑(L a 4 n))) ^ 2 + ↑(Z 5) * (1 / (1 + 2 * ↑(L a 5 n))) ^ 2 + ↑(Z 6) * (1 / (1 + 2 * ↑(L a 6 n))) ^ 2) * p ^ 2 ≤ 8.43 * p ^ 2
 --> ⊢ (long)
 linear_combination u+v
def V (p:X → ℝ) : ℝ := ∑ i, ∑ a, Z a*∫ x, 1/‖x i-R a‖*p x^2
def W (p:X → ℝ) := mean (pairSum fun r => 1/r) p
lemma W0 (p) : 0≤W p := by unfold W mean pairSum; positivity
lemma T0 (p) : 0≤T p := by unfold T G; /-> ⊢ 0 ≤ ∑ i, ∫ (x : X), ∑ k, dd p i k x ^ 2 -/ positivity
lemma vb {p} (h:S.IsState p) (q:ℝ) (hq:0<q) : V p≤29*(5.445*q+30.21)+5.445/q*T p := by
 trans ∑ i, ((5.445*q+30.21)+5.445/q*∫ x, G p i x)
 --> ⊢ V p ≤ ∑ i, (5.445 * q + 30.21 + 5.445 / q * ∫ (x : X), G p i x)
 · refine Finset.sum_le_sum fun i _ => ?_
   --> i : Fin 29;  x✝ : i ∈ Finset.univ
   --> ⊢ ∑ a, ↑(Z a) * ∫ (x : X), 1 / ‖x i - R a‖ * p x ^ 2 ≤ 5.445 * q + 30.21 + 5.445 / q * ∫ (x : X), G p i x
   refine (Finset.sum_le_sum fun a _ => mul_le_mul_of_nonneg_left (cen h i (R a) 2 q (by simp) hq).2 (Nat.cast_nonneg _)).trans ?_
   --> ⊢ ∑ i_1, ↑(Z i_1) * ∫ (x : X), K 2 q ‖x i - R i_1‖ (p x) (G p i x) ≤ …
   have j (a) := (ik h i (fun x => x i-R a) (by fun_prop) 2 q (by simp)).const_mul (Z a:ℝ)
   --> j : ∀ (a : Fin 7), Integrable (fun x => ↑(Z a) * K 2 q ‖x i - R a‖ (p x) (G p i x)) volume
   rw [← lin h]; simp only [← integral_const_mul]
   --> ⊢ ∑ x, ∫ (a : X), ↑(Z x) * K 2 q ‖a i - R x‖ (p a) (G p i a) ≤ ∫ (x : X), (5.445 * q + 30.21) * p x ^ 2 + 5.445 / q * G p i x
   rw [← integral_finset_sum _ fun a _ => j a]
   --> ⊢ ∫ (a : X), ∑ i_1, ↑(Z i_1) * K 2 q ‖a i - R i_1‖ (p a) (G p i a) ≤ …
   exact integral_mono (integrable_finset_sum _ fun a _ => j a) (((ip h).const_mul _).add ((ig h i).const_mul _)) fun x => geo _ _ _ _ hq (G0 _ _ _)
 --> ⊢ ∑ i, (5.445 * q + 30.21 + 5.445 / q * ∫ (x : X), G p i x) ≤ 29 * (5.445 * q + 30.21) + 5.445 / q * T p
 · rw [Finset.sum_add_distrib,← Finset.mul_sum,Finset.sum_const,nsmul_eq_mul]; /-> ⊢ ↑Finset.univ.card * (5.445 * q + 30.21) + 5.445 / q * ∑ i, ∫ (x : X), G p i x ≤ … -/ simp [T]
lemma en {p} (h:S.IsState p) : S.energy p=T p/2+W p-V p+nuclearRepulsion nuclei := by
 have a := (integrable_finset_sum Finset.univ fun i _ => ig h i).div_const 2
 --> a : Integrable (fun x => (∑ i, G p i x) / 2) volume
 have b (i a) := (ic h i (R a)).const_mul (Z a:ℝ)
 --> b : ∀ (i : Fin 29) (a : Fin 7), Integrable (fun x => ↑(Z a) * (1 / ‖x i - R a‖ * p x ^ 2)) volume
 have c (i) := integrable_finset_sum Finset.univ fun a _ => b i a
 --> c : ∀ (i : Fin 29), Integrable (fun a => ∑ i_1, ↑(Z i_1) * (1 / ‖a i - R i_1‖ * p a ^ 2)) volume
 have d := integrable_finset_sum Finset.univ fun i _ => c i
 --> d : Integrable (fun a => ∑ i, ∑ i_1, ↑(Z i_1) * (1 / ‖a i - R i_1‖ * p a ^ 2)) volume
 trans ∫ x, ((∑ i, G p i x)/2+pairSum (fun r => 1/r) x*p x^2-(∑ i, ∑ a, Z a*(1/‖x i-R a‖*p x^2))+nuclearRepulsion nuclei*p x^2)
 --> ⊢ S.energy p = ∫ (x : X), (∑ i, G p i x) / 2 + pairSum (fun r => 1 / r) x * p x ^ 2 - ∑ i, ∑ a, ↑(Z a) * (1 / ‖x i - R a‖ * p x ^ 2) + nuclearRepulsion nuclei * p x ^ 2
 · refine integral_congr_ae (ae_of_all _ fun x => ?_)
   --> x : Fin 29 → Space  ⊢ (fun x => kinetic S.mass p x + S.potential x * p x ^ 2) x = (fun x => …) x
   have e (i) : ∑ a, Z a*(1/‖x i-R a‖*p x^2) = (nuclei.map fun n => n.1/‖x i-n.2‖).sum*p x^2 := by
    simp [Fin.sum_univ_seven,Z,R,nuclei]; ring
   simp only [e]
   --> ⊢ … = … - ∑ x_1, (List.map (fun n => n.1 / ‖x x_1 - n.2‖) nuclei).sum * p x ^ 2 + nuclearRepulsion nuclei * p x ^ 2
   simp only [kinetic,S,molecule,coulomb,pairSum,G,dd,vv,← Finset.sum_div,← Finset.sum_mul,Finset.sum_sub_distrib]; /-> ⊢ (∑ i, ∑ i_1, (fderiv ℝ p x) (Pi.single i (EuclideanSpace.single i_1 1)) ^ 2) / (2 * 1) + (∑ x_1, ∑ j < x_1, 1 / ‖x x_1 - x j‖ - ∑ x_1, … + nuclearRepulsion nuclei) * p x ^ 2 = (∑ i, ∑ k, (fderiv ℝ p x) (Pi.single i (EuclideanSpace.single k 1)) ^ 2) / 2 + (∑ x_1, ∑ j < x_1, 1 / ‖x x_1 - x j‖) * p x ^ 2 - (∑ x_1, (List.map (fun n => n.1 / ‖x x_1 - n.2‖) nuclei).sum) * p x ^ 2 + nuclearRepulsion nuclei * p x ^ 2 -/ ring
 --> ⊢ ∫ (x : X), (∑ i, G p i x) / 2 + pairSum (fun r => 1 / r) x * p x ^ 2 - ∑ i, ∑ a, ↑(Z a) * (1 / ‖x i - R a‖ * p x ^ 2) + nuclearRepulsion nuclei * p x ^ 2 = …
 rw [integral_add (by exact (a.add (iw h)).sub d) ((ip h).const_mul _),integral_sub (by exact a.add (iw h)) d,integral_add a (iw h),integral_const_mul,h.2.2.2,mul_one,integral_div,integral_finset_sum _ fun i _ => ig h i,integral_finset_sum _ fun i _ => c i]
 --> ⊢ (((∑ i, ∫ (a : X), G p i a) / 2 + ∫ (a : X), pairSum (fun r => 1 / r) a * p a ^ 2) - ∑ i, ∫ (a : X), ∑ i_1, ↑(Z i_1) * (1 / ‖a i - R i_1‖ * p a ^ 2)) + nuclearRepulsion nuclei = …
 simp only [fun i => integral_finset_sum Finset.univ fun a _ => b i a,integral_const_mul,T,W,V,mean]
lemma ex : ∃ p, S.IsState p := …  -- left out, as it's proved elsewhere
lemma sc {p} (h:S.IsState p) (l:ℝ) (hl:0<l) : ∃ u, S.IsState u ∧ T u=l^2*T p ∧ W u=l*W p := by
 obtain ⟨c,hc⟩ : ∃ c:ℝ, c^2=l^87 := ⟨_,Real.sq_sqrt (by positivity)⟩
 have k (f:X → ℝ) : ∫ x, f x = ∫ x, c^2*f (l • x) := by
  have : Module.finrank ℝ X=87 := by simp [Module.finrank_pi_fintype]
  rw [integral_const_mul,Measure.integral_comp_smul_of_nonneg volume f l (hR:=hl.le),this,hc,smul_eq_mul]; /-> ⊢ ∫ (x : X), f x = l ^ 87 * ((l ^ 87)⁻¹ * ∫ (x : X), f x) -/ field_simp
 refine ⟨fun x => c*p (l • x),⟨contDiff_const.mul (h.1.comp (by fun_prop)),(h.2.1.comp_smul hl.ne').mul_left,fun i j a b x => ?_,?_⟩,?_,?_⟩
 --> i j : Fin 29;  a : i ≠ j;  b : ↑i < 15 ↔ ↑j < 15;  x : Fin 29 → Space
 --> ⊢ (fun x => c * p (l • x)) (x ∘ ⇑(Equiv.swap i j)) = -(fun x => c * p (l • x)) x
 · exact (congrArg (c*·) (h.2.2.1 i j a b (l • x))).trans (mul_neg _ _)
 --> ⊢ ∫ (x : Fin 29 → Space), (fun x => c * p (l • x)) x ^ 2 = 1
 · simp only [mul_pow]; /-> ⊢ ∫ (x : Fin 29 → Space), c ^ 2 * p (l • x) ^ 2 = 1 -/ exact (k _).symm.trans h.2.2.2
 --> ⊢ (T fun x => c * p (l • x)) = l ^ 2 * T p
 · have d (i k x) : dd (fun x => c*p (l • x)) i k x=c*(l*dd p i k (l • x)) := by
    have := (((h.1.differentiable (by simp) (l • x)).hasFDerivAt.comp x ((hasFDerivAt_id (𝕜:=ℝ) x).const_smul l)).const_mul c).fderiv
    --> this : fderiv ℝ (fun y => c * (p ∘ HSMul.hSMul l) y) x = c • fderiv ℝ p (l • x) ∘SL (l • ContinuousLinearMap.id ℝ X)
    unfold dd; erw [this]; /-> ⊢ (c • fderiv ℝ p (l • x) ∘SL (l • ContinuousLinearMap.id ℝ X)) (vv i k) = c * (l * (fderiv ℝ p (l • x)) (vv i k)) -/ simp
   rw [T,T,Finset.mul_sum]; refine Finset.sum_congr rfl fun i _ => ?_
   --> i : Fin 29;  x✝ : i ∈ Finset.univ
   --> ⊢ ∫ (x : X), G (fun x => c * p (l • x)) i x = l ^ 2 * ∫ (x : X), G p i x
   rw [k (G p i),← integral_const_mul]; congr 1; ext x; simp only [G,d,Fin.sum_univ_three]; /-> x : X  ⊢ (c * (l * dd p i 0 (l • x))) ^ 2 + (c * (l * dd p i 1 (l • x))) ^ 2 + (c * (l * dd p i 2 (l • x))) ^ 2 = l ^ 2 * (c ^ 2 * (dd p i 0 (l • x) ^ 2 + dd p i 1 (l • x) ^ 2 + dd p i 2 (l • x) ^ 2)) -/ ring
 --> ⊢ (W fun x => c * p (l • x)) = l * W p
 · symm; rw [W,mean,k,← integral_const_mul,W,mean]; congr 1; ext x
   --> x : X
   --> ⊢ l * (c ^ 2 * (pairSum (fun r => 1 / r) (l • x) * p (l • x) ^ 2)) = pairSum (fun r => 1 / r) x * (c * p (l • x)) ^ 2
   have : pairSum (fun r => 1/r) (l • x)=l⁻¹*pairSum (fun r => 1/r) x := by
    simp only [pairSum,Pi.smul_apply,← smul_sub,norm_smul,Real.norm_of_nonneg hl.le,one_div,mul_inv,Finset.mul_sum]
   rw [this]; /-> ⊢ l * (c ^ 2 * (l⁻¹ * pairSum (fun r => 1 / r) x * p (l • x) ^ 2)) = … -/ field_simp
lemma ge0 : S.groundEnergy≤nuclearRepulsion nuclei := …  -- left out, as it's proved elsewhere
lemma both {p} (h:S.IsState p) (e:S.energy p≤S.groundEnergy+0.001) : -10207≤W p-directEnergy p ∧ W p-directEnergy p≤2595.7 := by
 have : 0≤directEnergy p := by unfold directEnergy mean; /-> ⊢ 0 ≤ (∫ (x : Fin 29 → Space), (fun x => ∫ (x_1 : Fin 29 → Space), (fun y => ∑ i, ∑ j, 1 / ‖x i - y j‖) x_1 * p x_1 ^ 2) x * p x ^ 2) / 2 -/ positivity
 have a := vb h 24.27 (by norm_num)
 --> a : V p ≤ 29 * (5.445 * 24.27 + 30.21) + 5.445 / 24.27 * T p
 have b := vb h 10.89 (by norm_num)
 --> b : V p ≤ 29 * (5.445 * 10.89 + 30.21) + 5.445 / 10.89 * T p
 norm_num at a b
 --> a : V p ≤ 94168887 / 20000 + 363 / 1618 * T p;  b : V p ≤ 51913509 / 20000 + 1 / 2 * T p
 constructor <;> linarith [en h,ge0,jb h,W0 p]
theorem main : Facts → Claim (-10207) ∧ ¬Claim (2595.71) := by
 intro _
 --> a✝ : Facts
 let s := {a:ℝ | ∃ ε>0, ∀ p, S.IsState p → S.energy p≤S.groundEnergy+ε → a≤W p-directEnergy p}
 have m : -10207∈s := ⟨0.001,by norm_num,fun p h e => (both h e).1⟩
 have u : ∀ a∈s, a≤2595.7 := by
  rintro a ⟨e,he,k⟩
  --> a e : ℝ;  he : e > 0
  --> k : ∀ (p : (Fin 29 → Space) → ℝ), S.IsState p → S.energy p ≤ S.groundEnergy + e → a ≤ W p - directEnergy p
  obtain ⟨_,⟨p,h,rfl⟩,l⟩ := Real.lt_sInf_add_pos (Set.Nonempty.image S.energy (s:={p | S.IsState p}) ex) (show 0 < min e 0.001 by positivity)
  --> p : (Fin 29 → Space) → ℝ;  h : p ∈ {p | S.IsState p}
  --> l : S.energy p < sInf (S.energy '' {p | S.IsState p}) + min e 1e-3
  exact (k p h (l.le.trans (add_le_add le_rfl (min_le_left _ _)))).trans (both h (l.le.trans (add_le_add le_rfl (min_le_right _ _)))).2
 refine ⟨le_csSup ⟨2595.7,u⟩ m,fun c => ?_⟩
 --> c : Claim 2595.71  ⊢ False
 have := le_trans c (csSup_le ⟨_,m⟩ u)
 --> this : 2595.71 ≤ 2595.7
 norm_num at this
end
```
